# LiBSi near the united atom: bounds proved in Lean

## Problem

I want rigorous lower and upper bounds on the amount by which the electrons' ground-state energy in LiBSi exceeds that in its united atom, Ti, in hartree. The nuclei are caught in a close collision, and span only about 0.034 bohr. In the united atom they are merged into one of charge 22. Both systems have 22 electrons. The Hamiltonian is the nonrelativistic Coulomb one, with fixed point nuclei, and their repulsion is left out. The Lean file below gives their positions in bohr. Each energy is the infimum over states of every spin.

## Result

The exact value is between 0 and 102.121.

## The claim in Lean 4

```lean
import Mathlib

open MeasureTheory

abbrev Space := EuclideanSpace ℝ (Fin 3)

/-- `N` quantum particles: their masses, their potential energy, and a condition on their wave function. -/
structure Particles (N : ℕ) where
  mass : Fin N → ℝ
  potential : (Fin N → Space) → ℝ
  Allowed : ((Fin N → Space) → ℝ) → Prop

def Particles.IsState {N : ℕ} (S : Particles N) (ψ : (Fin N → Space) → ℝ) : Prop :=
  ContDiff ℝ (⊤ : ℕ∞) ψ ∧ HasCompactSupport ψ ∧ S.Allowed ψ ∧ ∫ x, ψ x ^ 2 = 1

noncomputable def kinetic {N : ℕ} (mass : Fin N → ℝ) (ψ : (Fin N → Space) → ℝ)
    (x : Fin N → Space) : ℝ :=
  ∑ i, ∑ k, fderiv ℝ ψ x (Pi.single i (EuclideanSpace.single k 1)) ^ 2 / (2 * mass i)

noncomputable def Particles.energy {N : ℕ} (S : Particles N) (ψ : (Fin N → Space) → ℝ) : ℝ :=
  ∫ x, (kinetic S.mass ψ x + S.potential x * ψ x ^ 2)

noncomputable def Particles.groundEnergy {N : ℕ} (S : Particles N) : ℝ :=
  sInf (S.energy '' {ψ | S.IsState ψ})

/-- The Pauli principle for electrons, of which the first `up` have spin up and the rest spin down. -/
def Pauli {N : ℕ} (up : ℕ) (ψ : (Fin N → Space) → ℝ) : Prop :=
  ∀ i j : Fin N, i ≠ j → (i.val < up ↔ j.val < up) → ∀ x, ψ (x ∘ Equiv.swap i j) = -ψ x

/-- The Coulomb energy of electrons at `x`, among nuclei given as (charge, position). -/
noncomputable def coulomb {N : ℕ} (nuclei : List (ℝ × Space)) (x : Fin N → Space) : ℝ :=
  ∑ i, ((∑ j ∈ Finset.Iio i, 1 / ‖x i - x j‖) - (nuclei.map fun n => n.1 / ‖x i - n.2‖).sum)

/-- The Coulomb repulsion of the nuclei, with each pair counted once. -/
noncomputable def nuclearRepulsion : List (ℝ × Space) → ℝ
  | [] => 0
  | n :: rest => (rest.map fun m => n.1 * m.1 / ‖n.2 - m.2‖).sum + nuclearRepulsion rest

/-- `N` electrons, `up` of them with spin up, among fixed nuclei. -/
noncomputable def molecule (N up : ℕ) (nuclei : List (ℝ × Space)) : Particles N where
  mass _ := 1
  potential x := coulomb nuclei x + nuclearRepulsion nuclei
  Allowed := Pauli up

/-- The same particles, with a further condition on their wave function. -/
def Particles.restrict {N : ℕ} (S : Particles N) (P : ((Fin N → Space) → ℝ) → Prop) : Particles N :=
  { S with Allowed := fun ψ => S.Allowed ψ ∧ P ψ }

/-- The same particles, with `V` added to their potential energy. -/
def Particles.perturb {N : ℕ} (S : Particles N) (V : (Fin N → Space) → ℝ) : Particles N :=
  { S with potential := fun x => S.potential x + V x }

/-- The energy levels, by the min-max principle. They are counted from 0, with multiplicity. -/
noncomputable def Particles.level {N : ℕ} (S : Particles N) (k : ℕ) : ℝ :=
  sInf {E | ∃ ψ : Fin (k + 1) → (Fin N → Space) → ℝ, ∀ c : Fin (k + 1) → ℝ, ∑ a, c a ^ 2 = 1 →
    S.IsState (∑ a, c a • ψ a) ∧ S.energy (∑ a, c a • ψ a) ≤ E}

noncomputable def mean {N : ℕ} (f ψ : (Fin N → Space) → ℝ) : ℝ :=
  ∫ x, f x * ψ x ^ 2

/-- The value of `A` in the ground state, or its least value if there are several: the lower limit of
`A ψ` as the energy of `ψ` tends to the lowest. -/
noncomputable def Particles.groundValue {N : ℕ} (S : Particles N) (A : ((Fin N → Space) → ℝ) → ℝ) : ℝ :=
  sSup {a | ∃ ε > 0, ∀ ψ, S.IsState ψ → S.energy ψ ≤ S.groundEnergy + ε → a ≤ A ψ}

noncomputable def nuclei : List (ℝ × Space) :=
  [(3, !₂[0, 0, 0.02]), (14, !₂[0, 0, 0.0008]), (5, !₂[0, 0, -0.0142])]

noncomputable def united : List (ℝ × Space) :=
  [(22, !₂[0, 0, 0])]

noncomputable def quantity : ℝ :=
  (molecule 22 11 nuclei).groundEnergy - nuclearRepulsion nuclei
    - (molecule 22 11 united).groundEnergy

def Claim (bound : ℝ) : Prop :=
  bound ≤ quantity
```

## Numerical facts

These assertions were checked in ball arithmetic. The proof assumes them, as the proposition `Facts` about exact real numbers, with their definitions in the namespace `Numerics`. A body of `...` stands for an array in the certificate.

```python
def pp(r:Real)->Real:
    return real(516241771553183070864179171621799468994140625)/123256172596690944*r**14+real(22567246924154460430145263671875)/1981355655168*r**9+real(10098745115101337432861328125)/82556485632*r**8+real(4797382354736328125)/47775744*r**5+real(30854705810546875)/3981312*r**4+real(237255859375)/82944*r**3+real(1523046875)/2048*r**2+real(11552875)/1536*r**1+real(89581)/960*r**0
def dd(r:Real)->Real:
    return real(3613692400872281496049254201352596282958984375)/61628086298345472*r**13+real(22567246924154460430145263671875)/220150628352*r**8+real(10098745115101337432861328125)/10319560704*r**7+real(23986911773681640625)/47775744*r**4+real(30854705810546875)/995328*r**3+real(237255859375)/27648*r**2+real(1523046875)/1024*r**1+real(11552875)/1536*r**0
assert all(max(8-1468.75/3*(real(i)/20000000),3-156.25*(real(i)/20000000))*(1+((real(i)+1)/20000000)*pp((real(i)+1)/20000000))**2<=0.04296*(2*pp(real(i)/20000000)+(real(i)/20000000)*dd(real(i)/20000000)) for i in range(384001))
```

## Proof

Comments that start with `-->` or `/->` are Lean's own output: what is new in the first goal and its hypotheses before the next tactic, apart from very long entries. In them, … is a subterm that hasn't changed since that goal or hypothesis was last shown.

```lean
-- Left out here: 1199 repetitive declarations (Config, unit, unitOf, …, DD).
section
lemma ce (F:B.Facts) (r:ℝ) (h:0 ≤ r) (h2:r ≤ 0.0192) : max (8-1468.75/3*r) (3-156.25*r)*(1+r*PP r)^2 ≤ 0.04296*(2*PP r+r*DD r) := by
  have e (r) : Numerics.pp r=PP r := by unfold Numerics.pp PP; push_cast; ring
  have f (r) : Numerics.dd r=DD r := by unfold Numerics.dd DD; push_cast; ring
  have p (a b:ℝ) (h:0 ≤ a) (k:a ≤ b) : 0 ≤ PP a ∧ 0 ≤ DD a ∧ PP a ≤ PP b ∧ DD a ≤ DD b := by
    unfold PP DD; exact ⟨by positivity,by positivity,by gcongr,by gcongr⟩
  have a := Nat.floor_le (show 0 ≤ r*20000000 by positivity)
  --> a : ↑⌊r * 20000000⌋₊ ≤ r * 20000000
  have b := Nat.lt_floor_add_one (r*20000000)
  --> b : r * 20000000 < ↑⌊r * 20000000⌋₊ + 1
  generalize ⌊r*20000000⌋₊=i at a b
  --> i : ℕ;  a : ↑i ≤ r * 20000000;  b : r * 20000000 < ↑i + 1
  have k := F.1 i (by
                    --> ⊢ i < 384001
                    have : (i:ℝ)<384001 := by linarith
                    first | exact_mod_cast this | exact Finset.mem_range.2 (by exact_mod_cast this))
  --> k : max (8 - 1468.75 / 3 * (↑i / 20000000)) (3 - 156.25 * (↑i / 20000000)) * (1 + (↑i + 1) / 20000000 * Numerics.pp ((↑i + 1) / 20000000)) ^ 2 ≤ 4296e-5 * (2 * Numerics.pp (↑i / 20000000) + ↑i / 20000000 * Numerics.dd (↑i / 20000000))
  simp only [e,f] at k
  --> k : … * (1 + (↑i + 1) / 20000000 * PP ((↑i + 1) / 20000000)) ^ 2 ≤ 4296e-5 * (2 * PP (↑i / 20000000) + ↑i / 20000000 * DD (↑i / 20000000))
  have a : (i:ℝ)/20000000 ≤ r := by linarith
  have b : r ≤ ((i:ℝ)+1)/20000000 := by linarith
  obtain ⟨_,_,_,_⟩ := p _ _ (by positivity) a
  --> left✝² : 0 ≤ PP (↑i / 20000000);  left✝¹ : 0 ≤ DD (↑i / 20000000);  left✝ : PP (↑i / 20000000) ≤ PP r
  --> right✝ : DD (↑i / 20000000) ≤ DD r
  obtain ⟨_,_,_,_⟩ := p _ _ h b
  --> left✝² : 0 ≤ PP r;  left✝¹ : 0 ≤ DD r;  left✝ : PP r ≤ PP ((↑i + 1) / 20000000)
  --> right✝ : DD r ≤ DD ((↑i + 1) / 20000000)
  have : 0 ≤ max (8-1468.75/3*((i:ℝ)/20000000)) (3-156.25*((i:ℝ)/20000000)) := le_max_of_le_right (by linarith)
  refine le_trans ?_ (k.trans ?_) <;> gcongr
lemma ce1 (F:B.Facts) (r:ℝ) (h:0 ≤ r) (k:r ≤ 0.0192) : (8 - 5875*r/12)*(1+r*PP r)^2 ≤ 0.04296*(2*PP r+r*DD r) := le_trans (mul_le_mul_of_nonneg_right (le_max_of_le_left (by linarith)) (sq_nonneg _)) (ce F r h k)
lemma ce2 (F:B.Facts) (r:ℝ) (h:0 ≤ r) (k:r ≤ 0.0192) : (3 - 625*r/4)*(1+r*PP r)^2 ≤ 0.04296*(2*PP r+r*DD r) := …  -- left out, as it's much like another proof
end

-- Module Main
theorem Facts.B (h : _root_.Facts) : B.Facts :=
  ⟨h.1, trivial⟩
section
section
open QM Real
noncomputable def WW (r:ℝ):ℝ := 8*(1/r)-3*(1/max r 0.0192)-5*(1/max r 0.015)
lemma wm {a:ℝ} (h:0<a) {E:Type} [NormedAddCommGroup E] [NormedSpace ℝ E] {f:E→ℝ} (hf:Tempered f) : Tempered fun x=>1/max (f x) a := by
  simp only [one_div]
  --> ⊢ Tempered fun x => (max (f x) a)⁻¹
  exact Tempered.inv (by fun_prop) h fun _=>le_max_right _ _
lemma bar (F:B.Facts) (u:Space→ℝ) (hu:Test u) : ∫ x, WW ‖x‖*u x^2 ≤ ∫ x,0.04296*gradSq u x := by
  have p (r:ℝ) (h:0≤r) : 0≤PP r := by unfold PP; /-> ⊢ 0 ≤ 516241771553183070864179171621799468994140625 * r ^ 14 / 123256172596690944 + 22567246924154460430145263671875 * r ^ 9 / 1981355655168 + 10098745115101337432861328125 * r ^ 8 / 82556485632 + 4797382354736328125 * r ^ 5 / 47775744 + 30854705810546875 * r ^ 4 / 3981312 + 237255859375 * r ^ 3 / 82944 + 1523046875 * r ^ 2 / 2048 + 11552875 * r / 1536 + 89581 / 960 -/ positivity
  have d (r:ℝ) (h:0≤r) : 0≤DD r := by unfold DD; /-> ⊢ 0 ≤ 3613692400872281496049254201352596282958984375 * r ^ 13 / 61628086298345472 + 22567246924154460430145263671875 * r ^ 8 / 220150628352 + 10098745115101337432861328125 * r ^ 7 / 10319560704 + 23986911773681640625 * r ^ 4 / 47775744 + 30854705810546875 * r ^ 3 / 995328 + 237255859375 * r ^ 2 / 27648 + 1523046875 * r / 1024 + 11552875 / 1536 -/ positivity
  have der (r) : HasDerivAt PP (DD r) r := by
    have h : DifferentiableAt ℝ PP r := by unfold PP; /-> ⊢ DifferentiableAt ℝ (fun r => 516241771553183070864179171621799468994140625 * r ^ 14 / 123256172596690944 + 22567246924154460430145263671875 * r ^ 9 / 1981355655168 + 10098745115101337432861328125 * r ^ 8 / 82556485632 + 4797382354736328125 * r ^ 5 / 47775744 + 30854705810546875 * r ^ 4 / 3981312 + 237255859375 * r ^ 3 / 82944 + 1523046875 * r ^ 2 / 2048 + 11552875 * r / 1536 + 89581 / 960) r -/ fun_prop
    refine h.hasDerivAt.congr_deriv ?_
    --> ⊢ deriv PP r = DD r
    unfold PP DD
    simp (disch:=fun_prop) only [deriv_fun_add,deriv_div_const,deriv_const_mul_field,deriv_pow_field,deriv_const,deriv_id'',deriv_const_mul_id]
    ring
  have de (r:ℝ) (h:0<r) : HasDerivAt (fun r=>0.04296*PP r*(1+r*PP r)⁻¹) (0.04296*(DD r-PP r^2)*(1+r*PP r)⁻¹^2) r := by
    have := p r h.le
    --> this : 0 ≤ PP r
    refine (((der r).const_mul 0.04296).fun_mul ((((hasDerivAt_id' r).fun_mul (der r)).const_add 1).fun_inv (by positivity))).congr_deriv ?_
    --> ⊢ 4296e-5 * DD r * (1 + r * PP r)⁻¹ + 4296e-5 * PP r * (-(1 * PP r + r * DD r) / (1 + r * PP r) ^ 2) = 4296e-5 * (DD r - PP r ^ 2) * (1 + r * PP r)⁻¹ ^ 2
    field_simp; /-> ⊢ DD r * (1 + r * PP r) + -(PP r * (PP r + DD r * r)) = DD r - PP r ^ 2 -/ ring
  have t1 : Tempered fun x:Space=>PP ‖x‖ := by unfold PP; /-> ⊢ Tempered fun x => 516241771553183070864179171621799468994140625 * ‖x‖ ^ 14 / 123256172596690944 + 22567246924154460430145263671875 * ‖x‖ ^ 9 / 1981355655168 + 10098745115101337432861328125 * ‖x‖ ^ 8 / 82556485632 + 4797382354736328125 * ‖x‖ ^ 5 / 47775744 + 30854705810546875 * ‖x‖ ^ 4 / 3981312 + 237255859375 * ‖x‖ ^ 3 / 82944 + 1523046875 * ‖x‖ ^ 2 / 2048 + 11552875 * ‖x‖ / 1536 + 89581 / 960 -/ fun_prop
  have t2 : Tempered fun x:Space=>DD ‖x‖ := by unfold DD; /-> ⊢ Tempered fun x => 3613692400872281496049254201352596282958984375 * ‖x‖ ^ 13 / 61628086298345472 + 22567246924154460430145263671875 * ‖x‖ ^ 8 / 220150628352 + 10098745115101337432861328125 * ‖x‖ ^ 7 / 10319560704 + 23986911773681640625 * ‖x‖ ^ 4 / 47775744 + 30854705810546875 * ‖x‖ ^ 3 / 995328 + 237255859375 * ‖x‖ ^ 2 / 27648 + 1523046875 * ‖x‖ / 1024 + 11552875 / 1536 -/ fun_prop
  have t3 : Tempered fun x:Space=>(1+‖x‖*PP ‖x‖)⁻¹ := Tempered.inv (by unfold PP; fun_prop) one_pos fun x=>le_add_of_nonneg_right (mul_nonneg (norm_nonneg _) (p _ (norm_nonneg _)))
  have k (a b c:Space→ℝ) (_:Tempered a) (_:Tempered b) (_:Tempered c) : (Weight fun x=>0.04296*a x*c x/‖x‖) ∧ (Weight fun x=>0.04296*(b x-a x^2)*c x^2) ∧ Weight fun x=>8*(1/‖x‖)-3*a x-5*b x := ⟨by fun_prop,by fun_prop,by fun_prop⟩
  refine barta_radial hu 0 Set.countable_empty (fun r h=>(de r h).continuousAt.continuousWithinAt) (fun r h _=>de r h) ?_ ?_ (by fun_prop) ?_ ?_
  --> ⊢ Weight fun x => 4296e-5 * PP ‖x - 0‖ * (1 + ‖x - 0‖ * PP ‖x - 0‖)⁻¹ / ‖x - 0‖
  · simpa only [sub_zero] using (k _ _ _ t1 t2 t3).1
  --> ⊢ Weight fun x => 4296e-5 * (DD ‖x - 0‖ - PP ‖x - 0‖ ^ 2) * (1 + ‖x - 0‖ * PP ‖x - 0‖)⁻¹ ^ 2
  · simpa only [sub_zero] using (k _ _ _ t1 t2 t3).2.1
  --> ⊢ Weight fun x => WW ‖x‖
  · exact (k _ _ _ (wm (by norm_num) (by fun_prop)) (wm (by norm_num) (by fun_prop)) t3).2.2
  --> ⊢ ∀ (x : Space), ∀ r > 0, ‖x - 0‖ = r → 0 ≤ 4296e-5 ∧ (4296e-5 = 0 → 4296e-5 * PP r * (1 + r * PP r)⁻¹ = 0) ∧ WW ‖x‖ ≤ 4296e-5 * (DD r - PP r ^ 2) * (1 + r * PP r)⁻¹ ^ 2 + 2 * (4296e-5 * PP r * (1 + r * PP r)⁻¹) / r - (4296e-5 * PP r * (1 + r * PP r)⁻¹) ^ 2 / 4296e-5
  intro x r h e
  --> x : Space;  r : ℝ;  h : r > 0;  e : ‖x - 0‖ = r
  rw [sub_zero] at e
  --> e : ‖x‖ = r
  refine ⟨by norm_num,by norm_num,?_⟩
  --> ⊢ WW ‖x‖ ≤ 4296e-5 * (DD r - PP r ^ 2) * (1 + r * PP r)⁻¹ ^ 2 + 2 * (4296e-5 * PP r * (1 + r * PP r)⁻¹) / r - (4296e-5 * PP r * (1 + r * PP r)⁻¹) ^ 2 / 4296e-5
  have := p r h.le
  --> this : 0 ≤ PP r
  have := d r h.le
  --> this : 0 ≤ DD r
  have q : (WW r*r)*(1+r*PP r)^2≤0.04296*(2*PP r+r*DD r) := by
    unfold WW
    --> ⊢ (8 * (1 / r) - 3 * (1 / max r 192e-4) - 5 * (1 / max r 15e-3)) * r * (1 + r * PP r) ^ 2 ≤ 4296e-5 * (2 * PP r + r * DD r)
    rcases le_total r 0.015 with a|a
    --> a : r ≤ 15e-3
    · rw [max_eq_right a,max_eq_right (by linarith)]
      --> ⊢ (8 * (1 / r) - 3 * (1 / 192e-4) - 5 * (1 / 15e-3)) * r * (1 + r * PP r) ^ 2 ≤ 4296e-5 * (2 * PP r + r * DD r)
      refine le_trans (le_of_eq ?_) (ce1 F r h.le (by linarith))
      --> ⊢ … = (8 - 5875 * r / 12) * (1 + r * PP r) ^ 2
      congr 1; field_simp; /-> ⊢ ((8 * 192e-4 - r * 3) * 15e-3 - r * 192e-4 * 5) * 12 = 192e-4 * 15e-3 * (8 * 12 - r * 5875) -/ ring
    --> a : 15e-3 ≤ r
    rw [max_eq_left a]
    --> ⊢ (… - 5 * (1 / r)) * r * (1 + r * PP r) ^ 2 ≤ 4296e-5 * (2 * PP r + r * DD r)
    rcases le_total r 0.0192 with b|b
    --> b : r ≤ 192e-4
    · rw [max_eq_right b]
      --> ⊢ (8 * (1 / r) - 3 * (1 / 192e-4) - 5 * (1 / r)) * r * (1 + r * PP r) ^ 2 ≤ 4296e-5 * (2 * PP r + r * DD r)
      refine le_trans (le_of_eq ?_) (ce2 F r (by linarith) (by linarith))
      --> ⊢ … = (3 - 625 * r / 4) * (1 + r * PP r) ^ 2
      congr 1; field_simp; /-> ⊢ (8 * 192e-4 - r * 3 - 192e-4 * 5) * 4 = 192e-4 * (3 * 4 - r * 625) -/ ring
    --> b : 192e-4 ≤ r
    rw [max_eq_left b,show 8*(1/r)-3*(1/r)-5*(1/r)=0 by ring,zero_mul,zero_mul]
    --> ⊢ 0 ≤ 4296e-5 * (2 * PP r + r * DD r)
    positivity
  rw [←le_div_iff₀ (by positivity),←le_div_iff₀ h] at q
  --> q : WW r ≤ 4296e-5 * (2 * PP r + r * DD r) / (1 + r * PP r) ^ 2 / r
  rw [e]; refine q.trans_eq ?_
  --> ⊢ 4296e-5 * (2 * PP r + r * DD r) / (1 + r * PP r) ^ 2 / r = …
  field_simp; /-> ⊢ 2 * PP r + r * DD r = r * (DD r - PP r ^ 2) + 2 * PP r * (1 + PP r * r) - PP r ^ 2 * r -/ ring
lemma rot {a b:Space} (h:‖a‖=‖b‖) : ∃ Q:Space≃ₗᵢ[ℝ]Space,Q a=b := ⟨_,Submodule.reflection_sub h⟩
lemma inva (f:Space→ℝ) (hf:Continuous f) (Q:Space≃ₗᵢ[ℝ]Space) : ∫ w,f (Q w) ∂solidAngle=∫ w,f w ∂solidAngle := …  -- left out, as it's proved elsewhere
lemma aeu : ∀ᵐ w ∂solidAngle,‖w‖=1 := by
  have h : ∫ w,|‖w‖-1| ∂solidAngle=0 := (solidAngle_congr (g:=fun _=>0) fun w e=>by simp [e]).trans (by simp)
  filter_upwards [(integral_eq_zero_iff_of_nonneg (fun _=>abs_nonneg _) (integrable_solidAngle (by fun_prop))).1 h] with w h
  simpa [sub_eq_zero] using h
lemma newt (x:Space) (a:ℝ) (ha:a≠0) (h0:x≠0) (h:‖x‖≠|a|) : ∫ w,1/‖x-a•w‖ ∂solidAngle=4*π*(1/max ‖x‖ |a|) := by
  obtain ⟨Q,hQ⟩ := rot (a:=‖x‖•unit 2) (b:=x) (by simp [norm_smul,unit])
  --> Q : Space ≃ₗᵢ[ℝ] Space;  hQ : Q (‖x‖ • unit 2) = x
  have hr := norm_pos_iff.2 h0
  --> hr : 0 < ‖x‖
  generalize e:‖x‖=r at *
  --> r : ℝ;  e : ‖x‖ = r;  h : r ≠ |a|;  hQ : Q (r • unit 2) = x;  hr : 0 < r
  --> ⊢ ∫ (w : Space), 1 / ‖x - a • w‖ ∂solidAngle = 4 * π * (1 / max r |a|)
  have p : 0<(r-|a|)^2 := sq_pos_iff.2 (sub_ne_zero.2 h)
  have lo (t:ℝ) (ht:|t|≤r) : (r-|a|)^2≤r^2+a^2-2*a*t := by
    have := le_abs_self (a*t)
    --> this : a * t ≤ |a * t|
    rw [abs_mul] at this
    --> this : a * t ≤ |a| * |t|
    nlinarith [sq_abs a,abs_nonneg a]
  let f (t:ℝ) := 1/√(max ((r-|a|)^2) (r^2+a^2-2*a*t))
  have c : Continuous f := continuous_const.div (by fun_prop) fun t=>(sqrt_pos.2 (lt_max_of_lt_left p)).ne'
  rw [solidAngle_congr (g:=fun w=>f (inner ℝ x w)) (fun w hw=>by
    --> w : Space;  hw : ‖w‖ = 1  ⊢ 1 / ‖x - a • w‖ = f (inner ℝ x w)
    simp only [f]
    --> ⊢ 1 / ‖x - a • w‖ = 1 / √(max ((r - |a|) ^ 2) (r ^ 2 + a ^ 2 - 2 * a * inner ℝ x w))
    rw [max_eq_right (lo _ (by simpa [e,hw] using abs_real_inner_le_norm x w)),←sqrt_sq (norm_nonneg (x-a•w)),norm_sub_sq_real]
    --> ⊢ 1 / √(‖x‖ ^ 2 - 2 * inner ℝ x (a • w) + ‖a • w‖ ^ 2) = 1 / √(r ^ 2 + a ^ 2 - 2 * a * inner ℝ x w)
    congr 2; simp [norm_smul,inner_smul_right,e,hw]; ring),←inva _ (by fun_prop) Q]
  --> ⊢ ∫ (w : Space), f (inner ℝ x (Q w)) ∂solidAngle = 4 * π * (1 / max r |a|)
  have q (w:Space) : inner ℝ x (Q w)=r*w 2 := by
    rw [←hQ,Q.inner_map_map]; /-> ⊢ inner ℝ (r • unit 2) w = r * w.ofLp 2 -/ simp [unit,inner_smul_left,EuclideanSpace.inner_single_left]
  simp only [q]
  --> ⊢ ∫ (w : Space), f (r * w.ofLp 2) ∂solidAngle = 4 * π * (1 / max r |a|)
  rw [integral_solidAngle (by fun_prop)]
  --> ⊢ ∫ (θ : ℝ) in 0..π, ∫ (φ : ℝ) in -π..π, sin θ * f (r * (direction θ φ).ofLp 2) = 4 * π * (1 / max r |a|)
  simp only [show ∀ t p,direction t p 2=cos t from fun _ _=>rfl,intervalIntegral.integral_const,smul_eq_mul]
  --> ⊢ ∫ (θ : ℝ) in 0..π, (π - -π) * (sin θ * f (r * cos θ)) = 4 * π * (1 / max r |a|)
  rw [intervalIntegral.integral_eq_sub_of_hasDerivAt (f:=fun t=>2*π/(a*r)*√(r^2+a^2-2*a*(r*cos t)))]
  --> ⊢ 2 * π / (a * r) * √(r ^ 2 + a ^ 2 - 2 * a * (r * cos π)) - 2 * π / (a * r) * √(r ^ 2 + a ^ 2 - 2 * a * (r * cos 0)) = 4 * π * (1 / max r |a|)
  · rw [cos_pi,cos_zero,show r^2+a^2-2*a*(r* -1)=(r+a)^2 by ring,show r^2+a^2-2*a*(r*1)=(r-a)^2 by ring,sqrt_sq_eq_abs,sqrt_sq_eq_abs]
    --> ⊢ 2 * π / (a * r) * |r + a| - 2 * π / (a * r) * |r - a| = 4 * π * (1 / max r |a|)
    field_simp
    --> ⊢ 2 * (|r + a| - |r - a|) * max r |a| = a * r * 4
    clear * - hr
    rcases abs_cases (r+a) with h|h <;> rcases abs_cases (r-a) with k|k <;> rcases abs_cases a with l|l <;> rcases max_cases r |a| with m|m <;> rw [h.1,k.1,m.1] <;> nlinarith [h.2,k.2,l.1,l.2,m.2]
  --> ⊢ ∀ x ∈ Set.uIcc 0 π, HasDerivAt (fun t => 2 * π / (a * r) * √(r ^ 2 + a ^ 2 - 2 * a * (r * cos t))) ((π - -π) * (sin x * f (r * cos x))) x
  · intro t _
    --> t : ℝ;  a✝ : t ∈ Set.uIcc 0 π  ⊢ HasDerivAt … ((π - -π) * (sin t * f (r * cos t))) t
    have l := lo (r*cos t) (by rw [abs_mul,abs_of_pos hr]; /-> ⊢ r * |cos t| ≤ r -/ nlinarith [abs_cos_le_one t])
    --> l : (r - |a|) ^ 2 ≤ r ^ 2 + a ^ 2 - 2 * a * (r * cos t)
    refine ((((((hasDerivAt_cos t).const_mul r).const_mul (2*a)).const_sub (r^2+a^2)).sqrt (p.trans_le l).ne').const_mul _).congr_deriv ?_
    --> ⊢ 2 * π / (a * r) * (-(2 * a * (r * -sin t)) / (2 * …)) = (π - -π) * (sin t * f (r * cos t))
    simp only [f,max_eq_right l]; field_simp; /-> ⊢ 2 * sin t / √(r ^ 2 + a ^ 2 - 2 * a * r * cos t) = sin t * (1 - -1) / √(r ^ 2 + a ^ 2 - 2 * a * r * cos t) -/ ring
  --> ⊢ IntervalIntegrable (fun θ => (π - -π) * (sin θ * f (r * cos θ))) volume 0 π
  exact Continuous.intervalIntegrable (by fun_prop) _ _
noncomputable def AA (ψ:Config 22→ℝ) (i:Fin 22) (c:Space) := ∫ x,1/‖x i-c‖*ψ x^2
variable {ψ:Config 22→ℝ}
lemma avg (h:Test ψ) (a:ℝ) (ha:a≠0) (i) : Integrable (fun w=>AA ψ i (a•w)) solidAngle ∧ ∫ w,AA ψ i (a•w) ∂solidAngle=4*π*∫ x,1/max ‖x i‖ |a| *ψ x^2 := by
  have s : ∀ᵐ y:Space,‖y‖≠|a| := by
    simpa [ae_iff,Metric.sphere] using Measure.addHaar_sphere volume (0:Space) |a|
  have n := ae_particle (((volume.ae_ne 0).and s).mono fun y h=>newt y a ha h.1 h.2) i
  --> n : ∀ᵐ (x : Config 22), ∫ (w : Space), 1 / ‖x i - a • w‖ ∂solidAngle = 4 * π * (1 / max ‖x i‖ |a|)
  have e : (fun x:Config 22=>∫ w,1/‖x i-a•w‖*ψ x^2 ∂solidAngle)=ᵐ[volume] fun x=>4*π*(1/max ‖x i‖ |a| *ψ x^2) := n.mono fun x h=>by simp only [integral_mul_const,h,mul_assoc]
  have c := h.smooth.continuous
  --> c : Continuous ψ
  have I : Integrable (Function.uncurry fun (x:Config 22) (w:Space)=>1/‖x i-a•w‖*ψ x^2) (volume.prod solidAngle) := by
    refine (integrable_prod_iff (Measurable.aestronglyMeasurable (by unfold Function.uncurry; fun_prop))).2 ⟨n.mono fun x h=>?_,?_⟩
    --> x : Config 22;  h : ∫ (w : Space), 1 / ‖x i - a • w‖ ∂solidAngle = 4 * π * (1 / max ‖x i‖ |a|)
    --> ⊢ Integrable (fun y => Function.uncurry (fun x w => 1 / ‖x i - a • w‖ * ψ x ^ 2) (x, y)) solidAngle
    · exact (Integrable.of_integral_ne_zero (h.trans_ne (by positivity))).mul_const (ψ x^2)
    --> ⊢ Integrable (fun x => ∫ (y : Space), ‖Function.uncurry (fun x w => 1 / ‖x i - a • w‖ * ψ x ^ 2) (x, y)‖ ∂solidAngle) volume
    simp only [Function.uncurry,norm_mul,norm_div,norm_one,norm_norm,Real.norm_of_nonneg (sq_nonneg _)]
    --> ⊢ Integrable (fun x => ∫ (y : Space), 1 / ‖x i - a • y‖ * ψ x ^ 2 ∂solidAngle) volume
    have k (f:Config 22→ℝ) (_:Tempered f) : Integrable fun x=>4*π*(f x*ψ x^2) := by fun_prop
    exact (k _ (wm (abs_pos.2 ha) (by fun_prop))).congr e.symm
  refine ⟨I.integral_prod_right,?_⟩
  --> ⊢ ∫ (w : Space), AA ψ i (a • w) ∂solidAngle = 4 * π * ∫ (x : Config 22), 1 / max ‖x i‖ |a| * ψ x ^ 2
  unfold AA
  --> ⊢ ∫ (w : Space), ∫ (x : Config 22), 1 / ‖x i - a • w‖ * ψ x ^ 2 ∂solidAngle = …
  rw [←integral_integral_swap I,integral_congr_ae e,integral_const_mul]
lemma en (h:Test ψ) (L) : (molecule 22 11 L).energy ψ=(∑ i,∫ x,gradSqOf i ψ x)/2+(∫ x,coulomb L x*ψ x^2)+nuclearRepulsion L*∫ x,ψ x^2 := by
  rw [QM.energy_eq (Weight.molecule _ _) h.trial]
  --> ⊢ ∑ i, (∫ (x : Config 22), gradSqOf i ψ x) / (2 * (molecule 22 11 L).mass i) + ∫ (x : Fin 22 → Space), (molecule 22 11 L).potential x * ψ x ^ 2 = …
  simp (disch:=fun_prop) only [molecule,add_mul,integral_add,integral_const_mul,mul_one,Finset.sum_div,add_assoc]
lemma cc (h:Test ψ) (z c L) : ∫ x,coulomb ((z,c)::L) x*ψ x^2=(∫ x,coulomb L x*ψ x^2)-z*∑ i,AA ψ i c := by
  have e (x:Config 22) : coulomb ((z,c)::L) x*ψ x^2=coulomb L x*ψ x^2-z*∑ i,1/‖x i-c‖*ψ x^2 := by
    simp only [coulomb,List.map_cons,List.sum_cons,Finset.sum_sub_distrib,Finset.sum_add_distrib,div_eq_mul_inv,←Finset.sum_mul,←Finset.mul_sum]; /-> ⊢ (1 * ∑ i, ∑ i_1 < i, ‖x i - x i_1‖⁻¹ - (z * ∑ i, ‖x i - c‖⁻¹ + ∑ x_1, (List.map (fun n => n.1 * ‖x x_1 - n.2‖⁻¹) L).sum)) * ψ x ^ 2 = (1 * ∑ i, ∑ i_1 < i, ‖x i - x i_1‖⁻¹ - ∑ x_1, (List.map (fun n => n.1 * ‖x x_1 - n.2‖⁻¹) L).sum) * ψ x ^ 2 - z * ((1 * ∑ i, ‖x i - c‖⁻¹) * ψ x ^ 2) -/ ring
  simp (disch:=fun_prop) only [e,AA,integral_sub,integral_const_mul,integral_finsetSum]
lemma vari (h:Test ψ) (p:Pauli 11 ψ) (L) : ((molecule 22 11 L).groundEnergy-nuclearRepulsion L)*(∫ x,ψ x^2)≤(∑ i,∫ x,gradSqOf i ψ x)/2+∫ x,coulomb L x*ψ x^2 := by
  have := (regular_molecule 22 11 L).le_groundEnergy_iff.1 le_rfl ψ h p
  --> this : (molecule 22 11 L).groundEnergy * ∫ (x : Fin 22 → Space), ψ x ^ 2 ≤ (molecule 22 11 L).energy ψ
  rw [en h] at this; /-> this : … ≤ ((∑ i, ∫ (x : Config 22), gradSqOf i ψ x) / 2 + ∫ (x : Fin 22 → Space), coulomb L x * ψ x ^ 2) + nuclearRepulsion L * ∫ (x : Config 22), ψ x ^ 2 -/ linarith
lemma zz : (!₂[0,0,0]:Space)=0 := by ext i; fin_cases i <;> rfl
lemma nr (a) : nuclearRepulsion [a]=0 := by simp [nuclearRepulsion]
noncomputable def Ea := (molecule 22 11 united).groundEnergy
noncomputable def Em := (molecule 22 11 nuclei).groundEnergy-nuclearRepulsion nuclei
lemma low : Ea≤Em := by
  rw [Em,le_sub_iff_add_le,(regular_molecule _ _ _).le_groundEnergy_iff]
  --> ⊢ AtLeast (molecule 22 11 nuclei) (Ea + nuclearRepulsion nuclei)
  intro ψ h p
  --> ψ : (Fin 22 → Space) → ℝ;  h : Test ψ;  p : (molecule 22 11 nuclei).Allowed ψ
  --> ⊢ (Ea + nuclearRepulsion nuclei) * ∫ (x : Fin 22 → Space), ψ x ^ 2 ≤ (molecule 22 11 nuclei).energy ψ
  have k (c:Space) := vari h p (united.map fun n=>(n.1,LinearIsometryEquiv.refl ℝ Space n.2+c))
  simp only [groundEnergy_rigid] at k
  --> k : ∀ (c : Space), ((molecule 22 11 united).groundEnergy - nuclearRepulsion (List.map (fun n => (n.1, (LinearIsometryEquiv.refl ℝ Space) n.2 + c)) united)) * ∫ (x : Config 22), ψ x ^ 2 ≤ (∑ i, ∫ (x : Config 22), gradSqOf i ψ x) / 2 + ∫ (x : Fin 22 → Space), coulomb (List.map (fun n => (n.1, (LinearIsometryEquiv.refl ℝ Space) n.2 + c)) united) x * ψ x ^ 2
  rw [en h,Ea]
  --> ⊢ ((molecule 22 11 united).groundEnergy + nuclearRepulsion nuclei) * ∫ (x : Fin 22 → Space), ψ x ^ 2 ≤ ((∑ i, ∫ (x : Config 22), gradSqOf i ψ x) / 2 + ∫ (x : Fin 22 → Space), coulomb nuclei x * ψ x ^ 2) + nuclearRepulsion nuclei * ∫ (x : Config 22), ψ x ^ 2
  simp only [united,nuclei,List.map,nr,cc h,map_zero,zero_add] at k ⊢
  --> k : ∀ (c : Space), ((molecule 22 11 [(22, !₂[0, 0, 0])]).groundEnergy - 0) * ∫ (x : Config 22), ψ x ^ 2 ≤ … + ((∫ (x : Fin 22 → Space), coulomb [] x * ψ x ^ 2) - 22 * ∑ i, AA ψ i ((LinearIsometryEquiv.refl ℝ Space) !₂[0, 0, 0] + c))
  --> ⊢ (long)
  simp only [zz,map_zero,zero_add] at k ⊢
  --> k : ∀ (c : Space), ((molecule 22 11 [(22, 0)]).groundEnergy - 0) * ∫ (x : Config 22), ψ x ^ 2 ≤ … + (… - 22 * ∑ x, AA ψ x c)
  --> ⊢ (long)
  linarith [k !₂[0,0,0.02],k !₂[0,0,0.0008],k !₂[0,0,-0.0142]]
lemma hyd : -1290.67≤Ea := by
  rw [Ea,(regular_molecule _ _ _).le_groundEnergy_iff]
  --> ⊢ AtLeast (molecule 22 11 united) (-1290.67)
  intro ψ h p
  --> ψ : (Fin 22 → Space) → ℝ;  h : Test ψ;  p : (molecule 22 11 united).Allowed ψ
  --> ⊢ -1290.67 * ∫ (x : Fin 22 → Space), ψ x ^ 2 ≤ (molecule 22 11 united).energy ψ
  have z : (0:ℝ)<22 := by norm_num
  have k (s) := filling_squares (t:=hydrogenShells 2) (w:=fun q=>bohrLevel 22 2-bohrLevel 22 (q.2.2+q.1)) (f:=hydrogenState 22) (e:=bohrLevel 22 2) (v:=fun x=> -22/‖x‖) s (by norm_num:11≤22) p h (by fun_prop) (fun q h=>(trial_hydrogenState z h).rapid) (fun q h=>by
    --> s : ℕ;  q : ℕ × ℤ × ℕ;  h : q ∈ hydrogenShells 2  ⊢ 0 ≤ bohrLevel 22 2 - bohrLevel 22 (q.2.2 + q.1)
    have := (Finset.mem_filter.1 h).2.2
    --> this : q.2.2 + q.1 < 2
    generalize q.2.2+q.1=n at *
    --> n : ℕ;  this : n < 2  ⊢ 0 ≤ bohrLevel 22 2 - bohrLevel 22 n
    interval_cases n <;> norm_num [bohrLevel]) (fun u h=>by simpa only [sub_zero,sub_le_iff_le_add] using hydrogen_shells z 0 2 h)
  --> k : ∀ (s : ℕ), (↑(spinCount 22 11 s) * bohrLevel 22 2 - ∑ a ∈ hydrogenShells 2, (bohrLevel 22 2 - bohrLevel 22 (a.2.2 + a.1)) * ∫ (y : Space), hydrogenState 22 a y ^ 2) * ∫ (x : Config 22), ψ x ^ 2 ≤ ∑ i with spin 11 i = s, ((∫ (x : Config 22), gradSqOf i ψ x) / 2 + ∫ (x : Config 22), -22 / ‖x i‖ * ψ x ^ 2)
  have k := add_spins (k 0) (k 1)
  --> k : ((↑(spinCount 22 11 0) * bohrLevel 22 2 - …) * ∫ (x : Config 22), ψ x ^ 2) + (↑(spinCount 22 11 1) * bohrLevel 22 2 - ∑ a ∈ hydrogenShells 2, (bohrLevel 22 2 - bohrLevel 22 (a.2.2 + a.1)) * ∫ (y : Space), hydrogenState 22 a y ^ 2) * ∫ (x : Config 22), ψ x ^ 2 ≤ ∑ i, …
  have e : ∑ q∈hydrogenShells 2,(bohrLevel 22 2-bohrLevel 22 (q.2.2+q.1))*(∫ y,hydrogenState 22 q y^2)=∑ q∈hydrogenShells 2,(bohrLevel 22 2-bohrLevel 22 (q.2.2+q.1)) := Finset.sum_congr rfl fun q h=>by simp [sq,hydrogenState_orthonormal z h h]
  have a (i) : ∫ x:Config 22,-22/‖x i‖*ψ x^2= -22*AA ψ i 0 := by
    simp only [AA,←integral_const_mul,sub_zero,←mul_assoc,mul_one_div]
  rw [e,sum_hydrogenShells] at k
  --> k : ((… - ∑ l ∈ Finset.range 2, ∑ k ∈ Finset.range (2 * l + 1), ∑ j ∈ Finset.range (2 - l), (bohrLevel 22 2 - bohrLevel 22 ((l, ↑k - ↑l, j).2.2 + (l, ↑k - ↑l, j).1))) * ∫ (x : Config 22), ψ x ^ 2) + (… - ∑ l ∈ Finset.range 2, ∑ k ∈ Finset.range (2 * l + 1), ∑ j ∈ Finset.range (2 - l), (bohrLevel 22 2 - bohrLevel 22 ((l, ↑k - ↑l, j).2.2 + (l, ↑k - ↑l, j).1))) * ∫ (x : Config 22), ψ x ^ 2 ≤ …
  simp only [a,Finset.sum_add_distrib,←Finset.sum_div,←Finset.mul_sum] at k
  --> k : ((… - ∑ x ∈ Finset.range 2, ∑ x_1 ∈ Finset.range (2 * x + 1), ∑ x_2 ∈ Finset.range (2 - x), (bohrLevel 22 2 - bohrLevel 22 (x_2 + x))) * ∫ (x : Config 22), ψ x ^ 2) + (… - ∑ x ∈ Finset.range 2, ∑ x_1 ∈ Finset.range (2 * x + 1), ∑ x_2 ∈ Finset.range (2 - x), (bohrLevel 22 2 - bohrLevel 22 (x_2 + x))) * ∫ (x : Config 22), ψ x ^ 2 ≤ (∑ i, ∫ (x : Config 22), gradSqOf i ψ x) / 2 + -22 * ∑ i, AA ψ i 0
  norm_num [Finset.sum_range_succ,bohrLevel,spinCount] at k
  --> k : -(1936 / 3 * ∫ (x : Config 22), ψ x ^ 2) + -(1936 / 3 * ∫ (x : Config 22), ψ x ^ 2) + 22 * ∑ i, AA ψ i 0 ≤ …
  rw [en h,united,cc h,zz,nr]
  --> ⊢ … ≤ (∑ i, ∫ (x : Config 22), gradSqOf i ψ x) / 2 + ((∫ (x : Fin 22 → Space), coulomb [] x * ψ x ^ 2) - 22 * ∑ i, AA ψ i 0) + 0 * ∫ (x : Config 22), ψ x ^ 2
  have : 0≤∫ x,coulomb [] x*ψ x^2 := integral_nonneg fun x=>by
    --> x : Fin 22 → Space  ⊢ 0 x ≤ coulomb [] x * ψ x ^ 2
    simp only [coulomb,List.map_nil,List.sum_nil,sub_zero,Pi.zero_apply]; /-> ⊢ 0 ≤ (∑ x_1, ∑ j < x_1, 1 / ‖x x_1 - x j‖) * ψ x ^ 2 -/ positivity
  have : 0≤∫ x,ψ x^2 := by positivity
  linarith
lemma upp (F:B.Facts) (h:Test ψ) (p:Pauli 11 ψ) : Em*(∫ x,ψ x^2)≤0.54296*(∑ i,∫ x,gradSqOf i ψ x)+∫ x,coulomb united x*ψ x^2 := by
  let C := (∑ i,∫ x,gradSqOf i ψ x)/2+(∫ x,coulomb [] x*ψ x^2)-14*(∑ i,AA ψ i 0)-Em*∫ x,ψ x^2
  have k (w:Space) (hw:‖w‖=1) : 3*(∑ i,AA ψ i ((0.0192:ℝ)•w))+5*(∑ i,AA ψ i ((-0.015:ℝ)•w))≤C := by
    obtain ⟨Q,q⟩ := rot (a:=unit 2) (b:=w) (by simp [unit,hw])
    --> Q : Space ≃ₗᵢ[ℝ] Space;  q : Q (unit 2) = w
    have v := vari h p (nuclei.map fun n=>(n.1,Q n.2+(-0.0008:ℝ)•w))
    --> v : ((molecule 22 11 (List.map (fun n => (n.1, Q n.2 + -8e-4 • w)) nuclei)).groundEnergy - nuclearRepulsion (List.map (fun n => (n.1, Q n.2 + -8e-4 • w)) nuclei)) * ∫ (x : Config 22), ψ x ^ 2 ≤ (∑ i, ∫ (x : Config 22), gradSqOf i ψ x) / 2 + ∫ (x : Fin 22 → Space), coulomb (List.map (fun n => (n.1, Q n.2 + -8e-4 • w)) nuclei) x * ψ x ^ 2
    have r (c) : nuclearRepulsion (nuclei.map fun n=>(n.1,Q n.2+c))=nuclearRepulsion nuclei := by
      simp only [nuclei,List.map,nuclearRepulsion,add_sub_add_right_eq_sub,←map_sub,Q.norm_map]
    rw [groundEnergy_rigid,r,←Em] at v
    --> v : Em * ∫ (x : Config 22), ψ x ^ 2 ≤ …
    have e (t:ℝ) : Q !₂[0,0,t]=t•w := by
      rw [←q,←map_smul]; congr 1; ext i; /-> i : Fin 3  ⊢ !₂[0, 0, t].ofLp i = (t • unit 2).ofLp i -/ fin_cases i <;> simp [unit]
    simp only [nuclei,List.map,cc h,e,←add_smul] at v
    --> v : Em * ∫ (x : Config 22), ψ x ^ 2 ≤ … + ((∫ (x : Fin 22 → Space), coulomb [] x * ψ x ^ 2) - 5 * ∑ i, AA ψ i ((-142e-4 + -8e-4) • w) - 14 * ∑ i, AA ψ i ((8e-4 + -8e-4) • w) - 3 * ∑ i, AA ψ i ((2e-2 + -8e-4) • w))
    norm_num [C] at v ⊢
    --> v : Em * ∫ (x : Config 22), ψ x ^ 2 ≤ … + (… - 5 * ∑ x, AA ψ x (-((3 / 200) • w)) - 14 * ∑ x, AA ψ x 0 - 3 * ∑ x, AA ψ x ((12 / 625) • w))
    --> ⊢ 3 * ∑ x, AA ψ x ((12 / 625) • w) + 5 * ∑ x, AA ψ x (-((3 / 200) • w)) ≤ ((∑ i, ∫ (x : Config 22), gradSqOf i ψ x) / 2 + ∫ (x : Fin 22 → Space), coulomb [] x * ψ x ^ 2) - 14 * ∑ i, AA ψ i 0 - Em * ∫ (x : Config 22), ψ x ^ 2
    linarith
  have a := avg h 0.0192 (by norm_num)
  --> a : ∀ (i : Fin 22), Integrable (fun w => AA ψ i (192e-4 • w)) solidAngle ∧ ∫ (w : Space), AA ψ i (192e-4 • w) ∂solidAngle = 4 * π * ∫ (x : Config 22), 1 / max ‖x i‖ |192e-4| * ψ x ^ 2
  have b := avg h (-0.015) (by norm_num)
  --> b : ∀ (i : Fin 22), Integrable (fun w => AA ψ i (-15e-3 • w)) solidAngle ∧ ∫ (w : Space), AA ψ i (-15e-3 • w) ∂solidAngle = 4 * π * ∫ (x : Config 22), 1 / max ‖x i‖ |(-15e-3)| * ψ x ^ 2
  have ia := (integrable_finsetSum Finset.univ fun i _=>(a i).1).const_mul 3
  --> ia : Integrable (fun x => 3 * ∑ i, AA ψ i (192e-4 • x)) solidAngle
  have ib := (integrable_finsetSum Finset.univ fun i _=>(b i).1).const_mul 5
  --> ib : Integrable (fun x => 5 * ∑ i, AA ψ i (-15e-3 • x)) solidAngle
  have m := integral_mono_ae (ia.add ib) (integrable_const C) (aeu.mono k)
  --> m : ∫ (x : Space), ((fun x => 3 * ∑ i, AA ψ i (192e-4 • x)) + fun x => 5 * ∑ i, AA ψ i (-15e-3 • x)) x ∂solidAngle ≤ ∫ (x : Space), C ∂solidAngle
  have c : ∫ _,C ∂solidAngle=4*π*C := by
    rw [integral_solidAngle continuous_const]; simp; ring_nf; try simp
  --> c : ∫ (x : Space), C ∂solidAngle = 4 * π * C
  rw [integral_add' ia ib,integral_const_mul,integral_const_mul,integral_finsetSum _ fun i _=>(a i).1,integral_finsetSum _ fun i _=>(b i).1,c] at m
  --> m : 3 * ∑ i, ∫ (a : Space), AA ψ i (192e-4 • a) ∂solidAngle + 5 * ∑ i, ∫ (a : Space), AA ψ i (-15e-3 • a) ∂solidAngle ≤ 4 * π * C
  have p1 : (0:ℝ)<0.0192 := by norm_num
  have p2 : (0:ℝ)<0.015 := by norm_num
  simp only [fun i=>(a i).2,fun i=>(b i).2,←Finset.mul_sum,abs_neg,abs_of_pos p1,abs_of_pos p2] at m
  --> m : 3 * (4 * π * ∑ i, ∫ (x : Config 22), 1 / max ‖x i‖ 192e-4 * ψ x ^ 2) + 5 * (4 * π * ∑ i, ∫ (x : Config 22), 1 / max ‖x i‖ 15e-3 * ψ x ^ 2) ≤ 4 * π * C
  rw [mul_left_comm 3,mul_left_comm 5,←mul_add] at m
  --> m : 4 * π * ((3 * …) + 5 * …) ≤ 4 * π * C
  have m := le_of_mul_le_mul_left m (by positivity)
  --> m : (3 * ∑ i, ∫ (x : Config 22), 1 / max ‖x i‖ 192e-4 * ψ x ^ 2) + 5 * ∑ i, ∫ (x : Config 22), 1 / max ‖x i‖ 15e-3 * ψ x ^ 2 ≤ C
  have l (i:Fin 22) : 8*AA ψ i 0-3*(∫ x,1/max ‖x i‖ 0.0192*ψ x^2)-5*(∫ x,1/max ‖x i‖ 0.015*ψ x^2)≤0.04296*∫ x,gradSqOf i ψ x := by
    have w (a b:Space→ℝ) (_:Tempered a) (_:Tempered b) : Weight fun x=>8*(1/‖x‖)-3*a x-5*b x := by fun_prop
    have l := ((Slice.one i).lifts_mean (v:=fun x=>WW ‖x‖) h.rapid (w _ _ (wm p1 (by fun_prop)) (wm p2 (by fun_prop)))).le (lifts_gradSq h i (Weight.const 0.04296)) fun x=>bar F _ ((Slice.one i).test h x)
    --> l : ∫ (x : Config 22), WW ‖(Slice.one i).get x‖ * ψ x ^ 2 ≤ ∫ (x : Config 22), 4296e-5 * gradSqOf i ψ x
    rw [integral_const_mul] at l
    --> l : ∫ (x : Config 22), WW ‖(Slice.one i).get x‖ * ψ x ^ 2 ≤ 4296e-5 * ∫ (a : Config 22), gradSqOf i ψ a
    have e (a b:Config 22→ℝ) (_:Tempered a) (_:Tempered b) : 8*AA ψ i 0-3*(∫ x,a x*ψ x^2)-5*(∫ x,b x*ψ x^2)=∫ x,(8*(1/‖x i‖)-3*a x-5*b x)*ψ x^2 := by
      simp (disch:=fun_prop) only [AA,sub_zero,sub_mul,mul_assoc,integral_sub,integral_const_mul]
    exact (e _ _ (wm p1 (by fun_prop)) (wm p2 (by fun_prop))).trans_le l
  have l := Finset.sum_le_sum (s:=.univ) fun i _=>l i
  --> l : ∑ i, (… - …) ≤ ∑ i, …
  simp only [Finset.sum_sub_distrib,←Finset.mul_sum,C] at l m
  --> m : … ≤ ((∑ i, ∫ (x : Config 22), gradSqOf i ψ x) / 2 + ∫ (x : Fin 22 → Space), coulomb [] x * ψ x ^ 2) - 14 * ∑ i, AA ψ i 0 - Em * ∫ (x : Config 22), ψ x ^ 2
  --> l : (8 * ∑ i, AA ψ i 0 - 3 * ∑ i, …) - 5 * ∑ i, … ≤ 4296e-5 * ∑ i, ∫ (x : Config 22), gradSqOf i ψ x
  rw [united,cc h,zz]; /-> ⊢ Em * ∫ (x : Config 22), ψ x ^ 2 ≤ … + ((∫ (x : Fin 22 → Space), coulomb [] x * ψ x ^ 2) - 22 * ∑ i, AA ψ i 0) -/ linarith
lemma hi (F:B.Facts) : 1.08592*Em≤Ea := by
  rw [Ea,(regular_molecule _ _ _).le_groundEnergy_iff]
  --> ⊢ AtLeast (molecule 22 11 united) (1.08592 * Em)
  intro ψ h p
  --> ψ : (Fin 22 → Space) → ℝ;  h : Test ψ;  p : (molecule 22 11 united).Allowed ψ
  --> ⊢ 1.08592 * Em * ∫ (x : Fin 22 → Space), ψ x ^ 2 ≤ (molecule 22 11 united).energy ψ
  obtain ⟨t,e⟩ : ∃ t:ℝ,t=1/1.08592 := ⟨_,rfl⟩
  have ht : 0<t := by rw [e]; /-> ⊢ 0 < 1 / 1.08592 -/ norm_num
  have s := similarity (N:=22) (.refl ℝ Space) 0 ht
  simp only [LinearIsometryEquiv.coe_refl,id,add_zero] at s
  --> s : ∀ (ψ : Config 22 → ℝ), (∫ (x : Config 22), ψ fun i => t • x i) = (∫ (x : Config 22), ψ x) / t ^ (22 * 3) ∧ (Test ψ → Test fun x => ψ fun i => t • x i) ∧ ∀ (j : Fin 22) (x : Config 22), gradSqOf j (fun x => ψ fun i => t • x i) x = t ^ 2 * gradSqOf j ψ fun i => t • x i
  have u := upp F ((s ψ).2.1 h) (fun i j a b x=>p i j a b fun i=>t•x i)
  --> u : Em * ∫ (x : Config 22), (ψ fun i => t • x i) ^ 2 ≤ (0.54296 * ∑ i, ∫ (x : Config 22), gradSqOf i (fun x => ψ fun i => t • x i) x) + ∫ (x : Fin 22 → Space), coulomb united x * (ψ fun i => t • x i) ^ 2
  have c (x:Config 22) : coulomb united x=t*coulomb united (fun i=>t•x i) := by
    have q (a b:ℝ) : t*(a/(t*b))=a/b := by rw [←mul_div_assoc,mul_div_mul_left _ _ ht.ne']
    simp only [coulomb,united,zz,List.map,List.sum_cons,List.sum_nil,add_zero,sub_zero,←smul_sub,norm_smul,Real.norm_of_nonneg ht.le,mul_sub,Finset.mul_sum,q]
  have v : ∫ x:Config 22,coulomb united x*ψ (fun i=>t•x i)^2=t*((∫ x,coulomb united x*ψ x^2)/t^(22*3)) := by
    rw [←(s _).1,←integral_const_mul]; congr 1; ext x; /-> x : Config 22  ⊢ … = t * ((coulomb united fun i => t • x i) * (ψ fun i => t • x i) ^ 2) -/ rw [c x,mul_assoc]
  rw [v,(s fun x=>ψ x^2).1] at u
  --> u : Em * ((∫ (x : Config 22), ψ x ^ 2) / t ^ (22 * 3)) ≤ … + t * ((∫ (x : Fin 22 → Space), coulomb united x * ψ x ^ 2) / t ^ (22 * 3))
  simp only [(s ψ).2.2,integral_const_mul,fun i=>(s (gradSqOf i ψ)).1,←mul_div_assoc,←Finset.sum_div,←Finset.mul_sum,←add_div] at u
  --> u : (Em * ∫ (x : Config 22), ψ x ^ 2) / t ^ (22 * 3) ≤ (0.54296 * (t ^ 2 * ∑ i, ∫ (x : Config 22), gradSqOf i ψ x) + t * ∫ (x : Fin 22 → Space), coulomb united x * ψ x ^ 2) / t ^ (22 * 3)
  rw [div_le_div_iff_of_pos_right (by positivity),e] at u
  --> u : Em * ∫ (x : Config 22), ψ x ^ 2 ≤ 0.54296 * ((1 / 1.08592) ^ 2 * …) + 1 / 1.08592 * …
  rw [en h,show nuclearRepulsion united=0 from nr _]
  --> ⊢ … ≤ ((∑ i, ∫ (x : Config 22), gradSqOf i ψ x) / 2 + ∫ (x : Fin 22 → Space), coulomb united x * ψ x ^ 2) + 0 * ∫ (x : Config 22), ψ x ^ 2
  linarith
end
theorem main : Facts → Claim (0) ∧ ¬Claim (102.121) := by
  intro F
  --> F : Facts
  have e : quantity=Em-Ea := rfl
  unfold Claim
  --> ⊢ 0 ≤ quantity ∧ ¬102.121 ≤ quantity
  exact ⟨by linarith [low],by linarith [hi F.B,hyd]⟩
end
```
